# C₃H₃O: indirect repulsion: bounds proved in Lean

## Problem

I want rigorous lower and upper bounds on the indirect, or exchange-correlation, part of the electrons' repulsion in the ground state of the radical C₃H₃O (SMILES C#CO[CH2]). That is the mean of 1/rᵢⱼ summed over the pairs of electrons, less ½ ∫∫ ρ(r) ρ(r′)/|r − r′|, where ρ is the electron density, in hartree. The Hamiltonian is the nonrelativistic Coulomb one, with fixed point nuclei, whose positions the Lean file below gives in bohr. If the lowest level is degenerate, I want the least value over its real wave functions.

## Result

The exact value is between -7696.5 and 1517.74.

## The claim in Lean 4

```lean
import Mathlib

open MeasureTheory

abbrev Space := EuclideanSpace ℝ (Fin 3)

/-- `N` quantum particles: their masses, their potential energy, and a condition on their wave function. -/
structure Particles (N : ℕ) where
  mass : Fin N → ℝ
  potential : (Fin N → Space) → ℝ
  Allowed : ((Fin N → Space) → ℝ) → Prop

def Particles.IsState {N : ℕ} (S : Particles N) (ψ : (Fin N → Space) → ℝ) : Prop :=
  ContDiff ℝ (⊤ : ℕ∞) ψ ∧ HasCompactSupport ψ ∧ S.Allowed ψ ∧ ∫ x, ψ x ^ 2 = 1

noncomputable def kinetic {N : ℕ} (mass : Fin N → ℝ) (ψ : (Fin N → Space) → ℝ)
    (x : Fin N → Space) : ℝ :=
  ∑ i, ∑ k, fderiv ℝ ψ x (Pi.single i (EuclideanSpace.single k 1)) ^ 2 / (2 * mass i)

noncomputable def Particles.energy {N : ℕ} (S : Particles N) (ψ : (Fin N → Space) → ℝ) : ℝ :=
  ∫ x, (kinetic S.mass ψ x + S.potential x * ψ x ^ 2)

noncomputable def Particles.groundEnergy {N : ℕ} (S : Particles N) : ℝ :=
  sInf (S.energy '' {ψ | S.IsState ψ})

/-- The Pauli principle for electrons, of which the first `up` have spin up and the rest spin down. -/
def Pauli {N : ℕ} (up : ℕ) (ψ : (Fin N → Space) → ℝ) : Prop :=
  ∀ i j : Fin N, i ≠ j → (i.val < up ↔ j.val < up) → ∀ x, ψ (x ∘ Equiv.swap i j) = -ψ x

/-- The Coulomb energy of electrons at `x`, among nuclei given as (charge, position). -/
noncomputable def coulomb {N : ℕ} (nuclei : List (ℝ × Space)) (x : Fin N → Space) : ℝ :=
  ∑ i, ((∑ j ∈ Finset.Iio i, 1 / ‖x i - x j‖) - (nuclei.map fun n => n.1 / ‖x i - n.2‖).sum)

/-- The Coulomb repulsion of the nuclei, with each pair counted once. -/
noncomputable def nuclearRepulsion : List (ℝ × Space) → ℝ
  | [] => 0
  | n :: rest => (rest.map fun m => n.1 * m.1 / ‖n.2 - m.2‖).sum + nuclearRepulsion rest

/-- `N` electrons, `up` of them with spin up, among fixed nuclei. -/
noncomputable def molecule (N up : ℕ) (nuclei : List (ℝ × Space)) : Particles N where
  mass _ := 1
  potential x := coulomb nuclei x + nuclearRepulsion nuclei
  Allowed := Pauli up

/-- The same particles, with a further condition on their wave function. -/
def Particles.restrict {N : ℕ} (S : Particles N) (P : ((Fin N → Space) → ℝ) → Prop) : Particles N :=
  { S with Allowed := fun ψ => S.Allowed ψ ∧ P ψ }

/-- The same particles, with `V` added to their potential energy. -/
def Particles.perturb {N : ℕ} (S : Particles N) (V : (Fin N → Space) → ℝ) : Particles N :=
  { S with potential := fun x => S.potential x + V x }

/-- The energy levels, by the min-max principle. They are counted from 0, with multiplicity. -/
noncomputable def Particles.level {N : ℕ} (S : Particles N) (k : ℕ) : ℝ :=
  sInf {E | ∃ ψ : Fin (k + 1) → (Fin N → Space) → ℝ, ∀ c : Fin (k + 1) → ℝ, ∑ a, c a ^ 2 = 1 →
    S.IsState (∑ a, c a • ψ a) ∧ S.energy (∑ a, c a • ψ a) ≤ E}

noncomputable def mean {N : ℕ} (f ψ : (Fin N → Space) → ℝ) : ℝ :=
  ∫ x, f x * ψ x ^ 2

/-- The value of `A` in the ground state, or its least value if there are several: the lower limit of
`A ψ` as the energy of `ψ` tends to the lowest. -/
noncomputable def Particles.groundValue {N : ℕ} (S : Particles N) (A : ((Fin N → Space) → ℝ) → ℝ) : ℝ :=
  sSup {a | ∃ ε > 0, ∀ ψ, S.IsState ψ → S.energy ψ ≤ S.groundEnergy + ε → a ≤ A ψ}

/-- The sum of `g` of the distance over the pairs of electrons, with each pair counted once. -/
noncomputable def pairSum {N : ℕ} (g : ℝ → ℝ) (x : Fin N → Space) : ℝ :=
  ∑ i, ∑ j ∈ Finset.Iio i, g ‖x i - x j‖

/-- The classical repulsion of the electron density with itself, ½ ∫∫ ρ(r) ρ(r') / |r - r'|. -/
noncomputable def directEnergy {N : ℕ} (ψ : (Fin N → Space) → ℝ) : ℝ :=
  mean (fun x => mean (fun y => ∑ i, ∑ j, 1 / ‖x i - y j‖) ψ) ψ / 2

noncomputable def nuclei : List (ℝ × Space) :=
  [(6, !₂[-0.004, -0.377, -3.438]), (6, !₂[0, 0.284, -1.264]), (8, !₂[-0.007, 1.019, 1.056]),
   (6, !₂[0.062, -0.696, 2.959]), (1, !₂[-0.001, -0.843, -5.359]), (1, !₂[-0.122, -2.677, 2.567]),
   (1, !₂[-0.17, 0.102, 4.802])]

noncomputable def quantity : ℝ :=
  (molecule 29 15 nuclei).groundValue fun ψ => mean (pairSum fun r => 1 / r) ψ - directEnergy ψ

def Claim (bound : ℝ) : Prop :=
  bound ≤ quantity
```

No numerical facts are assumed, so `Facts` below is just `True`.

## Proof

Comments that start with `-->` or `/->` are Lean's own output: what is new in the first goal and its hypotheses before the next tactic, apart from very long entries. In them, … is a subterm that hasn't changed since that goal or hypothesis was last shown.

```lean
noncomputable section
set_option maxHeartbeats 1500000
open Filter Topology
abbrev X := Fin 29 → Space
abbrev M := molecule 29 15 nuclei
def ee (i : Fin 29) (k : Fin 3) : X := Pi.single i (EuclideanSpace.single k 1)
def G (ψ : X → ℝ) (i : Fin 29) (x : X) := ∑ k, fderiv ℝ ψ x (ee i k)^2
variable {ψ : X → ℝ}
lemma cd (H : M.IsState ψ) (v : X) : Continuous fun x => fderiv ℝ ψ x v :=
  (H.1.continuous_fderiv (by simp)).clm_apply continuous_const
lemma ii (H : M.IsState ψ) {f : X → ℝ} (c : Continuous f) (z : ∀ x, ψ x=0 → f x=0) : Integrable f :=
  c.integrable_of_hasCompactSupport (H.2.1.mono fun x h e => h (z x e))
lemma ip (H : M.IsState ψ) : Integrable fun x => ψ x^2 :=
  ii H (H.1.continuous.pow 2) (by simp)
lemma ig (H : M.IsState ψ) (i) : Integrable (G ψ i) :=
  integrable_finset_sum _ fun k _ => ((cd H _).pow 2).integrable_of_hasCompactSupport
    ((H.2.1.fderiv_apply ℝ (ee i k)).mono (by intro x; simp))
lemma ibp (H : M.IsState ψ) (v : X) (f d : X → ℝ) (c : Continuous f) (c' : Continuous d)
    (h : ∀ x, HasLineDerivAt ℝ f (d x) x v) :
    Integrable (fun x => d x*ψ x^2+f x*(2*ψ x*fderiv ℝ ψ x v)) ∧
    ∫ x, d x*ψ x^2+f x*(2*ψ x*fderiv ℝ ψ x v)=0 := by
  have p := H.1.continuous
  --> p : Continuous ψ
  have q := cd H v
  --> q : Continuous fun x => (fderiv ℝ ψ x) v
  have a : Integrable fun x => d x*ψ x^2 := ii H (by fun_prop) (by simp +contextual)
  have b : Integrable fun x => f x*(2*ψ x*fderiv ℝ ψ x v) := ii H (by fun_prop) (by simp +contextual)
  have e : Integrable fun x => f x*ψ x^2 := ii H (by fun_prop) (by simp +contextual)
  have l (x) : HasLineDerivAt ℝ (fun x => ψ x^2) (2*ψ x*fderiv ℝ ψ x v) x v := by
    simpa using ((H.1.differentiable (by simp) x).hasFDerivAt.pow 2).hasLineDerivAt v
  have := integral_bilinear_hasLineDerivAt_right_eq_neg_left_of_integrable (B := ContinuousLinearMap.mul ℝ ℝ) (f:=f) (f':=d) a b e (fun x _ => h x) (fun x _ => l x)
  --> this : ∫ (x : X), ((ContinuousLinearMap.mul ℝ ℝ) (f x)) (2 * ψ x * (fderiv ℝ ψ x) v) ∂volume = -∫ (x : X), ((ContinuousLinearMap.mul ℝ ℝ) (d x)) (ψ x ^ 2) ∂volume
  refine ⟨a.add b, ?_⟩
  --> ⊢ ∫ (x : X), d x * ψ x ^ 2 + f x * (2 * ψ x * (fderiv ℝ ψ x) v) = 0
  simp only [ContinuousLinearMap.mul_apply'] at this
  --> this : ∫ (x : X), f x * (2 * ψ x * (fderiv ℝ ψ x) v) ∂volume = -∫ (x : X), d x * ψ x ^ 2 ∂volume
  rw [integral_add a b]; /-> ⊢ (∫ (a : X), d a * ψ a ^ 2) + ∫ (a : X), f a * (2 * ψ a * (fderiv ℝ ψ a) v) = 0 -/ linarith
lemma fat {f : ℕ → X → ℝ} {g : X → ℝ} {B : ℝ} (i : ∀ n, Integrable (f n)) (p : ∀ n x, 0≤f n x)
    (t : ∀ x, Tendsto (f · x) atTop (𝓝 (g x))) (b : ∀ n, ∫ x, f n x ≤ B) : Integrable g ∧ ∫ x, g x ≤ B := …  -- left out, as it's proved elsewhere
lemma alg (a r s h d p P g w c : ℝ) (ha : 0<a) (hr : 0≤r) (hs : r<s) (h0 : 0≤h) (g0 : 0≤g)
    (cs : P^2≤r^2*g) (hw : w=1 ∨ w=0 ∧ h=0) (hc : a^2*h^2+2*a*((1-h-r^2*d)/s)≤c) :
    2*a*(r/s^2*p^2) ≤ w*g+c*p^2+a*((3*(h/s)+2*r^2*((d*s-h*(1/(2*s)))/s^2))*p^2+2*(h/s)*p*P) := by
  have s0 : 0<s := by linarith
  have q : (P/s)^2≤g := by
    rw [div_pow,div_le_iff₀ (by positivity),mul_comm]; /-> ⊢ P ^ 2 ≤ s ^ 2 * g -/ exact cs.trans (by gcongr)
  have A : 0≤w*g+a^2*h^2*p^2+2*a*h*p*(P/s) := by
    rcases hw with rfl|⟨rfl,rfl⟩
    --> ⊢ 0 ≤ 1 * g + a ^ 2 * h ^ 2 * p ^ 2 + 2 * a * h * p * (P / s)
    · nlinarith [sq_nonneg (P/s+a*h*p)]
    --> h0 : 0 ≤ 0;  hc : a ^ 2 * 0 ^ 2 + 2 * a * ((1 - 0 - r ^ 2 * d) / s) ≤ c
    --> ⊢ 0 ≤ 0 * g + a ^ 2 * 0 ^ 2 * p ^ 2 + 2 * a * 0 * p * (P / s)
    · simp
  have : 0<s-r := by linarith
  have B : 0≤a*p^2*(s-r)*(2/s^2+h*(s+r)/s^3) := by positivity
  have C := mul_nonneg (sub_nonneg.2 hc) (sq_nonneg p)
  --> C : 0 ≤ (c - (a ^ 2 * h ^ 2 + 2 * a * ((1 - h - r ^ 2 * d) / s))) * p ^ 2
  refine sub_nonneg.1 ((add_nonneg (add_nonneg A B) C).trans_eq ?_)
  --> ⊢ w * g + a ^ 2 * h ^ 2 * p ^ 2 + 2 * a * h * p * (P / s) + a * p ^ 2 * (s - r) * (2 / s ^ 2 + h * (s + r) / s ^ 3) + (c - (a ^ 2 * h ^ 2 + 2 * a * ((1 - h - r ^ 2 * d) / s))) * p ^ 2 = … - 2 * a * (r / s ^ 2 * p ^ 2)
  field_simp; /-> ⊢ s ^ 2 * ((w * g + a ^ 2 * h ^ 2 * p ^ 2) * s + a * h * p * 2 * P) + a * p ^ 2 * (s - r) * (2 * s + h * (s + r)) + p ^ 2 * s ^ 2 * (s * c - a * (a * h ^ 2 * s + 2 * (1 - h - r ^ 2 * d))) = s ^ 3 * (w * g + p ^ 2 * c) + a * p * (p * (h * s ^ 2 * 3 + r ^ 2 * (2 * s ^ 2 * d - h)) + h * 2 * P * s ^ 2) - a * p ^ 2 * 2 * s * r -/ ring
lemma master (H : M.IsState ψ) (i) (y : X → Space) (cy : Continuous y)
    (hy : ∀ x k (t:ℝ), y (x+t • ee i k)=y x+t • EuclideanSpace.single k 1)
    (h d : ℝ → ℝ) (hd : ∀ q, HasDerivAt h (d q) q) (dc : Continuous d) (h0 : ∀ q, 0≤h q)
    (a : ℝ) (ha : 0<a) (B : X → ℝ) (iB : Integrable B)
    (hb : ∀ x s, ‖y x‖<s → ∃ w c : ℝ, B x=w*G ψ i x+c*ψ x^2 ∧ (w=1 ∨ w=0 ∧ h (‖y x‖^2)=0) ∧
      a^2*h (‖y x‖^2)^2+2*a*((1-h (‖y x‖^2)-‖y x‖^2*d (‖y x‖^2))/s)≤c) :
    Integrable (fun x => 1/‖y x‖*ψ x^2) ∧ ∫ x, 1/‖y x‖*ψ x^2 ≤ (∫ x, B x)/(2*a) := by
  have pc := H.1.continuous
  --> pc : Continuous ψ
  have hc : Continuous h := continuous_iff_continuousAt.2 fun q => (hd q).continuousAt
  have I (e:ℝ) (he : 0<e) : Integrable fun x => ‖y x‖/(‖y x‖^2+e)*ψ x^2 :=
    ii H (by fun_prop (disch := intros; positivity)) (by simp +contextual)
  have L (e:ℝ) (he : 0<e) : ∫ x, ‖y x‖/(‖y x‖^2+e)*ψ x^2 ≤ (∫ x, B x)/(2*a) := by
    let s := fun x => √(‖y x‖^2+e)
    let g := fun x => h (‖y x‖^2)/s x
    let f := fun x => (d (‖y x‖^2)*s x-h (‖y x‖^2)*(1/(2*s x)))/s x^2
    have gc : Continuous g := by dsimp only [g,s]; /-> ⊢ Continuous fun x => h (‖y x‖ ^ 2) / √(‖y x‖ ^ 2 + e) -/ fun_prop (disch := intros; /-> x✝ : X  ⊢ √(‖y x✝‖ ^ 2 + e) ≠ 0 -/ positivity)
    have fc : Continuous f := by dsimp only [f,s]; /-> ⊢ Continuous fun x => (d (‖y x‖ ^ 2) * √(‖y x‖ ^ 2 + e) - h (‖y x‖ ^ 2) * (1 / (2 * √(‖y x‖ ^ 2 + e)))) / √(‖y x‖ ^ 2 + e) ^ 2 -/ fun_prop (disch := intros; positivity)
    have K (k) := ibp H (ee i k) (fun x => y x k*g x) (fun x => g x+y x k*(f x*(2*y x k))) (by fun_prop) (by fun_prop) (by
      --> k : Fin 3
      --> ⊢ ∀ (x : X), HasLineDerivAt ℝ (fun x => (y x).ofLp k * g x) (g x + (y x).ofLp k * (f x * (2 * (y x).ofLp k))) x (ee i k)
      intro x
      --> x : X
      have u := hasDerivAt_id' (0:ℝ)
      --> u : HasDerivAt (fun x => x) 1 0
      have A : HasDerivAt (fun t:ℝ => ‖y (x+t • ee i k)‖^2) (2*y x k) 0 := by
        simpa [hy,EuclideanSpace.inner_single_right] using ((u.smul_const (EuclideanSpace.single k (1:ℝ))).const_add (y x)).norm_sq
      have C := ((hd (‖y x‖^2)).fun_div (((hasDerivAt_id' (‖y x‖^2)).add_const e).sqrt (by positivity)) (by positivity)).comp_of_eq 0 A (by simp)
      --> C : HasDerivAt ((fun y => h y / √(y + e)) ∘ fun t => ‖y (x + t • ee i k)‖ ^ 2) ((d (‖y x‖ ^ 2) * √(‖y x‖ ^ 2 + e) - h (‖y x‖ ^ 2) * (1 / (2 * √(‖y x‖ ^ 2 + e)))) / √(‖y x‖ ^ 2 + e) ^ 2 * (2 * (y x).ofLp k)) 0
      simpa [HasLineDerivAt,hy,g,f,s] using (u.const_add (y x k)).fun_mul C)
    --> K : ∀ (k : Fin 3), Integrable (fun x => (g x + (y x).ofLp k * (f x * (2 * (y x).ofLp k))) * ψ x ^ 2 + (y x).ofLp k * g x * (2 * ψ x * (fderiv ℝ ψ x) (ee i k))) volume ∧ ∫ (x : X), (g x + (y x).ofLp k * (f x * (2 * (y x).ofLp k))) * ψ x ^ 2 + (y x).ofLp k * g x * (2 * ψ x * (fderiv ℝ ψ x) (ee i k)) = 0
    have J := (integrable_finset_sum Finset.univ fun k _ => (K k).1).const_mul a
    --> J : Integrable (fun x => a * ∑ i_1, ((g x + (y x).ofLp i_1 * (f x * (2 * (y x).ofLp i_1))) * ψ x ^ 2 + (y x).ofLp i_1 * g x * (2 * ψ x * (fderiv ℝ ψ x) (ee i i_1)))) volume
    have Q := integral_mono ((I e he).const_mul (2*a)) (iB.add J) (by
      --> ⊢ (fun x => 2 * a * (‖y x‖ / (‖y x‖ ^ 2 + e) * ψ x ^ 2)) ≤ B + fun x => a * ∑ i_1, ((g x + (y x).ofLp i_1 * (f x * (2 * (y x).ofLp i_1))) * ψ x ^ 2 + (y x).ofLp i_1 * g x * (2 * ψ x * (fderiv ℝ ψ x) (ee i i_1)))
      intro x
      --> x : X
      --> ⊢ (fun x => 2 * a * (‖y x‖ / (‖y x‖ ^ 2 + e) * ψ x ^ 2)) x ≤ (B + fun x => a * ∑ i_1, ((g x + (y x).ofLp i_1 * (f x * (2 * (y x).ofLp i_1))) * ψ x ^ 2 + (y x).ofLp i_1 * g x * (2 * ψ x * (fderiv ℝ ψ x) (ee i i_1)))) x
      have l : ‖y x‖<s x := Real.lt_sqrt_of_sq_lt (by linarith)
      obtain ⟨w,c,e1,e2,e3⟩ := hb x _ l
      --> w c : ℝ;  e1 : B x = w * G ψ i x + c * ψ x ^ 2;  e2 : w = 1 ∨ w = 0 ∧ h (‖y x‖ ^ 2) = 0
      --> e3 : a ^ 2 * h (‖y x‖ ^ 2) ^ 2 + 2 * a * ((1 - h (‖y x‖ ^ 2) - ‖y x‖ ^ 2 * d (‖y x‖ ^ 2)) / s x) ≤ c
      have n : ‖y x‖^2=∑ k, y x k^2 := by simp [EuclideanSpace.norm_sq_eq]
      have A := alg a _ _ _ _ (ψ x) (∑ k, y x k*fderiv ℝ ψ x (ee i k)) (G ψ i x) w c ha (norm_nonneg _) l (h0 _) (by unfold G; positivity) (by rw [n]; exact Finset.sum_mul_sq_le_sq_mul_sq _ _ _) e2 e3
      --> A : 2 * a * (‖y x‖ / s x ^ 2 * ψ x ^ 2) ≤ w * G ψ i x + c * ψ x ^ 2 + a * ((3 * (h (‖y x‖ ^ 2) / s x) + 2 * ‖y x‖ ^ 2 * ((d (‖y x‖ ^ 2) * s x - h (‖y x‖ ^ 2) * (1 / (2 * s x))) / s x ^ 2)) * ψ x ^ 2 + 2 * (h (‖y x‖ ^ 2) / s x) * ψ x * ∑ k, (y x).ofLp k * (fderiv ℝ ψ x) (ee i k))
      change _ ≤ _+a*((3*g x+2*_*f x)*_+2*g x*_*_) at A
      --> A : 2 * a * (‖y x‖ / s x ^ 2 * ψ x ^ 2) ≤ w * G ψ i x + c * ψ x ^ 2 + a * ((3 * g x + 2 * ‖y x‖ ^ 2 * f x) * ψ x ^ 2 + 2 * g x * ψ x * …)
      rw [show s x^2=‖y x‖^2+e from Real.sq_sqrt (by positivity)] at A
      --> A : 2 * a * (‖y x‖ / (‖y x‖ ^ 2 + e) * ψ x ^ 2) ≤ …
      refine A.trans_eq ?_
      --> ⊢ w * G ψ i x + c * ψ x ^ 2 + a * ((3 * g x + 2 * ‖y x‖ ^ 2 * f x) * ψ x ^ 2 + 2 * g x * ψ x * ∑ k, (y x).ofLp k * (fderiv ℝ ψ x) (ee i k)) = …
      simp only [Pi.add_apply,e1,n,Fin.sum_univ_three]; ring)
    --> Q : ∫ (x : X), 2 * a * (‖y x‖ / (‖y x‖ ^ 2 + e) * ψ x ^ 2) ≤ ∫ (x : X), (B + fun x => a * ∑ i_1, ((g x + (y x).ofLp i_1 * (f x * (2 * (y x).ofLp i_1))) * ψ x ^ 2 + (y x).ofLp i_1 * g x * (2 * ψ x * (fderiv ℝ ψ x) (ee i i_1)))) x
    rw [integral_add' iB J,integral_const_mul,integral_const_mul,integral_finset_sum _ fun k _ => (K k).1,Finset.sum_eq_zero fun k _ => (K k).2] at Q
    --> Q : 2 * a * ∫ (a : X), ‖y a‖ / (‖y a‖ ^ 2 + e) * ψ a ^ 2 ≤ (∫ (a : X), B a) + a * 0
    rw [le_div_iff₀ (by positivity)]; /-> ⊢ (∫ (x : X), ‖y x‖ / (‖y x‖ ^ 2 + e) * ψ x ^ 2) * (2 * a) ≤ ∫ (x : X), B x -/ linarith
  refine fat (fun n => I (1/(n+1)) (by positivity)) (by intros; positivity) (fun x => ?_) (fun n => L _ (by positivity))
  --> x : X
  --> ⊢ Tendsto (fun x_1 => ‖y x‖ / (‖y x‖ ^ 2 + 1 / (↑x_1 + 1)) * ψ x ^ 2) atTop (𝓝 (1 / ‖y x‖ * ψ x ^ 2))
  by_cases z : ‖y x‖=0
  --> z : ‖y x‖ = 0
  · simp [z]
  --> z : ¬‖y x‖ = 0
  rw [show 1/‖y x‖=‖y x‖/(‖y x‖^2+0) by rw [add_zero]; /-> ⊢ 1 / ‖y x‖ = ‖y x‖ / ‖y x‖ ^ 2 -/ field_simp]
  --> ⊢ Tendsto … atTop (𝓝 (‖y x‖ / (‖y x‖ ^ 2 + 0) * ψ x ^ 2))
  exact (tendsto_const_nhds.div (tendsto_one_div_add_atTop_nhds_zero_nat.const_add _) (by positivity)).mul_const _
lemma glob (H : M.IsState ψ) (i) (y : X → Space) (cy : Continuous y)
    (hy : ∀ x k (t:ℝ), y (x+t • ee i k)=y x+t • EuclideanSpace.single k 1) :
    Integrable (fun x => 1/‖y x‖*ψ x^2) ∧ ∫ x, 1/‖y x‖*ψ x^2 ≤ ((∫ x, G ψ i x)+18.5^2)/(2*18.5) := by
  have := master H i y cy hy (fun _ => 1) (fun _ => 0) (fun _ => hasDerivAt_const _ _) continuous_const (by simp) 18.5 (by norm_num) _ ((ig H i).add ((ip H).const_mul (18.5^2))) (fun x s _ => ⟨1,18.5^2,by simp⟩)
  --> this : Integrable (fun x => 1 / ‖y x‖ * ψ x ^ 2) volume ∧ ∫ (x : X), 1 / ‖y x‖ * ψ x ^ 2 ≤ (∫ (x : X), (G ψ i + fun x => 18.5 ^ 2 * ψ x ^ 2) x) / (2 * 18.5)
  rwa [integral_add' (ig H i) ((ip H).const_mul _),integral_const_mul,H.2.2.2,mul_one] at this
lemma sh (i) (R : Space) (x : X) (k) (t:ℝ) : (x+t • ee i k) i-R=x i-R+t • EuclideanSpace.single k 1 := by
  simp [ee]; /-> ⊢ x i + t • EuclideanSpace.single k 1 - R = x i - R + t • EuclideanSpace.single k 1 -/ abel
lemma dm (x:ℝ) : HasDerivAt (fun x:ℝ => max x 0^2) (2*max x 0) x := …  -- left out, as it's much like another proof
lemma pol (a b u:ℝ) (h : 0≤1-u^2) : a^2*(1-u^2)^4+a*b*u*(8-6*u^2)≤a^2+4*b^2 := by
  have : 0≤a^2*u^4*(12+16*(1-u^2)) := by positivity
  nlinarith [sq_nonneg (8*b-a*u*(8-6*u^2))]
def U (ψ : X → ℝ) (i : Fin 29) (R : Space) := ∫ x : X, 1/‖x i-R‖*ψ x^2
def BB (i : Fin 29) (R : Space) (b:ℝ) : Set X := {x | b*‖x i-R‖<1}
lemma mb (i R b) : MeasurableSet (BB i R b) := (isOpen_lt (by fun_prop) continuous_const).measurableSet
lemma loc (H : M.IsState ψ) (i R) (a b C:ℝ) (ha : 0<a) (hb : 0<b) (hC : a^2+4*b^2≤C+2*a*b) :
    U ψ i R*(2*a) ≤ (∫ x in BB i R b, G ψ i x+C*ψ x^2)+2*a*b := by
  have I : Integrable fun x => G ψ i x+C*ψ x^2 := (ig H i).add ((ip H).const_mul C)
  have J := I.indicator (mb i R b)
  --> J : Integrable ((BB i R b).indicator fun x => G ψ i x + C * ψ x ^ 2) volume
  have K := (ip H).const_mul (2*a*b)
  --> K : Integrable (fun x => 2 * a * b * ψ x ^ 2) volume
  have := (master H i (fun x => x i-R) (by fun_prop) (sh i R) (fun q => max (1-b^2*q) 0^2) (fun q => 2*max (1-b^2*q) 0* -(b^2*1))
    (fun q => by
      --> q : ℝ  ⊢ HasDerivAt (fun q => max (1 - b ^ 2 * q) 0 ^ 2) (2 * max (1 - b ^ 2 * q) 0 * -(b ^ 2 * 1)) q
      have := (dm _).comp q (((hasDerivAt_id' q).const_mul (b^2)).const_sub 1)
      --> this : HasDerivAt ((fun x => max x 0 ^ 2) ∘ fun x => 1 - b ^ 2 * x) (2 * max (1 - b ^ 2 * q) 0 * -(b ^ 2 * 1)) q
      exact this) (by fun_prop) (by intros; positivity) a ha _ (J.add K) (by
    --> ⊢ ∀ (x : X) (s : ℝ), ‖x i - R‖ < s → ∃ w c, (((BB i R b).indicator fun x => G ψ i x + C * ψ x ^ 2) + fun x => 2 * a * b * ψ x ^ 2) x = w * G ψ i x + c * ψ x ^ 2 ∧ (w = 1 ∨ w = 0 ∧ max (1 - b ^ 2 * ‖x i - R‖ ^ 2) 0 ^ 2 = 0) ∧ a ^ 2 * (max (1 - b ^ 2 * ‖x i - R‖ ^ 2) 0 ^ 2) ^ 2 + 2 * a * ((1 - max (1 - b ^ 2 * ‖x i - R‖ ^ 2) 0 ^ 2 - ‖x i - R‖ ^ 2 * (2 * max (1 - b ^ 2 * ‖x i - R‖ ^ 2) 0 * -(b ^ 2 * 1))) / s) ≤ c
    intro x s hs
    --> x : X;  s : ℝ;  hs : ‖x i - R‖ < s
    simp only [Pi.add_apply,Set.indicator_apply,BB,Set.mem_setOf_eq]
    --> ⊢ ∃ w c, (if b * ‖x i - R‖ < 1 then G ψ i x + C * ψ x ^ 2 else 0) + 2 * a * b * ψ x ^ 2 = w * G ψ i x + c * ψ x ^ 2 ∧ …
    have r0 := norm_nonneg (x i-R)
    --> r0 : 0 ≤ ‖x i - R‖
    have s0 : 0<s := by linarith
    have br := mul_nonneg hb.le r0
    --> br : 0 ≤ b * ‖x i - R‖
    split_ifs with h <;> generalize ‖x i-R‖=r at *
    --> r : ℝ;  hs : r < s;  r0 : 0 ≤ r;  br : 0 ≤ b * r;  h : b * r < 1
    --> ⊢ ∃ w c, G ψ i x + C * ψ x ^ 2 + 2 * a * b * ψ x ^ 2 = w * G ψ i x + c * ψ x ^ 2 ∧ (w = 1 ∨ w = 0 ∧ max (1 - b ^ 2 * r ^ 2) 0 ^ 2 = 0) ∧ a ^ 2 * (max (1 - b ^ 2 * r ^ 2) 0 ^ 2) ^ 2 + 2 * a * ((1 - max (1 - b ^ 2 * r ^ 2) 0 ^ 2 - r ^ 2 * (2 * max (1 - b ^ 2 * r ^ 2) 0 * -(b ^ 2 * 1))) / s) ≤ c
    · have m : 0≤1-(b*r)^2 := by nlinarith
      refine ⟨1,C+2*a*b,by ring,.inl rfl,?_⟩
      --> ⊢ … ≤ C + 2 * a * b
      rw [max_eq_left (by linarith)]
      --> ⊢ a ^ 2 * ((1 - b ^ 2 * r ^ 2) ^ 2) ^ 2 + 2 * a * ((1 - (1 - b ^ 2 * r ^ 2) ^ 2 - r ^ 2 * (2 * (1 - b ^ 2 * r ^ 2) * -(b ^ 2 * 1))) / s) ≤ C + 2 * a * b
      have l : (1-(1-b^2*r^2)^2-r^2*(2*(1-b^2*r^2)* -(b^2*1)))/s ≤ b^2*r*(1+3*(1-(b*r)^2)) := by
        rw [div_le_iff₀ s0]
        --> ⊢ 1 - (1 - b ^ 2 * r ^ 2) ^ 2 - … ≤ … * s
        exact le_trans (le_of_eq (by ring)) (mul_le_mul_of_nonneg_left hs.le (by positivity))
      linarith [pol a b _ m,mul_le_mul_of_nonneg_left l ha.le]
    --> r : ℝ;  hs : r < s;  r0 : 0 ≤ r;  br : 0 ≤ b * r;  h : ¬b * r < 1
    --> ⊢ ∃ w c, 0 + 2 * a * b * ψ x ^ 2 = w * G ψ i x + c * ψ x ^ 2 ∧ (w = 1 ∨ w = 0 ∧ max (1 - b ^ 2 * r ^ 2) 0 ^ 2 = 0) ∧ a ^ 2 * (max (1 - b ^ 2 * r ^ 2) 0 ^ 2) ^ 2 + 2 * a * ((1 - max (1 - b ^ 2 * r ^ 2) 0 ^ 2 - r ^ 2 * (2 * max (1 - b ^ 2 * r ^ 2) 0 * -(b ^ 2 * 1))) / s) ≤ c
    · rw [max_eq_right (by nlinarith)]
      --> ⊢ ∃ w c, … ∧ (w = 1 ∨ w = 0 ∧ 0 ^ 2 = 0) ∧ a ^ 2 * (0 ^ 2) ^ 2 + 2 * a * ((1 - 0 ^ 2 - r ^ 2 * (2 * 0 * -(b ^ 2 * 1))) / s) ≤ c
      refine ⟨0,2*a*b,by ring,by simp,?_⟩
      --> ⊢ a ^ 2 * (0 ^ 2) ^ 2 + 2 * a * ((1 - 0 ^ 2 - r ^ 2 * (2 * 0 * -(b ^ 2 * 1))) / s) ≤ 2 * a * b
      have l : 1/s≤b := by rw [div_le_iff₀ s0]; /-> ⊢ 1 ≤ b * s -/ nlinarith
      simpa using mul_le_mul_of_nonneg_left l (by positivity : 0≤2*a))).2
  --> this : ∫ (x : X), 1 / ‖x i - R‖ * ψ x ^ 2 ≤ (∫ (x : X), (((BB i R b).indicator fun x => G ψ i x + C * ψ x ^ 2) + fun x => 2 * a * b * ψ x ^ 2) x) / (2 * a)
  rwa [integral_add' J K,integral_const_mul,H.2.2.2,mul_one,integral_indicator (mb _ _ _),le_div_iff₀ (by positivity)] at this
def nn (n : Fin 7) : ℝ × Space := nuclei.get ⟨n.1,n.2⟩
def bb : Fin 7 → ℝ := ![0.8803,0.8803,0.7707,0.791,1.19,1.326,1.321]
lemma bp (n) : 0<bb n := by fin_cases n <;> norm_num [bb]
lemma sep (m n) (h : m<n) : 1/bb m+1/bb n≤dist (nn m).2 (nn n).2 := by
  rw [EuclideanSpace.dist_eq]; apply Real.le_sqrt_of_sq_le
  --> ⊢ (1 / bb m + 1 / bb n) ^ 2 ≤ ∑ i, dist ((nn m).2.ofLp i) ((nn n).2.ofLp i) ^ 2
  fin_cases m <;> fin_cases n <;> first | exact absurd h (by decide) | (simp [nn,nuclei,bb,Fin.sum_univ_three,Real.dist_eq]; norm_num)
lemma one (H : M.IsState ψ) (t:ℝ) (ht : t=1 ∨ t=2) (i) :
    2*t*∑ n, (nn n).1*U ψ i (nn n).2 ≤ (∫ x, G ψ i x)+(64*t^2+38.294*t+2.376) := by
  let C := 64*t^2-16*0.7707*t+2.376
  have C0 : 0≤C := by rcases ht with h|h <;> norm_num [C,h]
  have I : Integrable fun x => G ψ i x+C*ψ x^2 := (ig H i).add ((ip H).const_mul C)
  have L := Finset.sum_le_sum (s:=.univ) fun n _ => loc H i (nn n).2 ((nn n).1*t) (bb n) C
    (by rcases ht with h|h <;> fin_cases n <;> norm_num [h,nn,nuclei]) (bp n)
    (by rcases ht with h|h <;> fin_cases n <;> norm_num [h,nn,nuclei,C,bb])
  --> L : ∑ i_1, U ψ i (nn i_1).2 * (2 * ((nn i_1).1 * t)) ≤ ∑ i_1, ((∫ (x : X) in BB i (nn i_1).2 (bb i_1), G ψ i x + C * ψ x ^ 2) + 2 * ((nn i_1).1 * t) * bb i_1)
  have Q := setIntegral_le_integral (s:=⋃ n, BB i (nn n).2 (bb n)) I (ae_of_all _ fun x => by simp only [G,Pi.zero_apply]; /-> x : X  ⊢ 0 ≤ ∑ k, (fderiv ℝ ψ x) (ee i k) ^ 2 + C * ψ x ^ 2 -/ positivity)
  --> Q : ∫ (x : X) in ⋃ n, BB i (nn n).2 (bb n), G ψ i x + C * ψ x ^ 2 ≤ ∫ (x : X), G ψ i x + C * ψ x ^ 2
  rw [integral_iUnion_fintype (fun n => mb _ _ _) ((pairwise_disjoint_on _).2 fun m n h => Set.disjoint_left.2 fun x p q => by
    --> m n : Fin 7;  h : m < n;  x : X;  p : x ∈ BB i (nn m).2 (bb m);  q : x ∈ BB i (nn n).2 (bb n)
    --> ⊢ False
    have a := (lt_div_iff₀' (bp m)).2 p
    --> a : ‖x i - (nn m).2‖ < 1 / bb m
    have b := (lt_div_iff₀' (bp n)).2 q
    --> b : ‖x i - (nn n).2‖ < 1 / bb n
    rw [← dist_eq_norm] at a b
    --> a : dist (x i) (nn m).2 < 1 / bb m;  b : dist (x i) (nn n).2 < 1 / bb n
    linarith [sep m n h,dist_triangle_left (nn m).2 (nn n).2 (x i)]) (fun _ => I.integrableOn),integral_add (ig H i) ((ip H).const_mul C),integral_const_mul,H.2.2.2] at Q
  --> Q : ∑ i_1, ∫ (x : X) in BB i (nn i_1).2 (bb i_1), G ψ i x + C * ψ x ^ 2 ∂volume ≤ (∫ (a : X), G ψ i a) + C * 1
  rw [Finset.sum_add_distrib] at L
  --> L : … ≤ (∑ x, ∫ (x : X) in BB i (nn x).2 (bb x), G ψ i x + C * ψ x ^ 2) + ∑ x, 2 * ((nn x).1 * t) * bb x
  have e : ∑ n, 2*((nn n).1*t)*bb n=50.6244*t := by simp [Fin.sum_univ_seven,nn,nuclei,bb]; /-> ⊢ 2 * (6 * t) * 0.8803 + 2 * (6 * t) * 0.8803 + 2 * (8 * t) * 0.7707 + 2 * (6 * t) * 0.791 + 2 * t * 1.19 + 2 * t * 1.326 + 2 * t * 1.321 = 50.6244 * t -/ ring
  rw [e] at L
  --> L : … ≤ … + 50.6244 * t
  simp only [Fin.sum_univ_seven,C] at L Q ⊢
  --> ⊢ 2 * t * ((nn 0).1 * U ψ i (nn 0).2 + (nn 1).1 * U ψ i (nn 1).2 + (nn 2).1 * U ψ i (nn 2).2 + (nn 3).1 * U ψ i (nn 3).2 + (nn 4).1 * U ψ i (nn 4).2 + (nn 5).1 * U ψ i (nn 5).2 + (nn 6).1 * U ψ i (nn 6).2) ≤ …
  rcases ht with h|h <;> linarith
def T (ψ : X → ℝ) := ∑ i, ∫ x, G ψ i x
def W (ψ : X → ℝ) := mean (pairSum fun r => 1/r) ψ
def A (ψ : X → ℝ) := ∑ i, ∑ n, (nn n).1*U ψ i (nn n).2
lemma J0 (ψ : X → ℝ) : 0≤directEnergy ψ := div_nonneg (integral_nonneg fun x => mul_nonneg (integral_nonneg fun y => mul_nonneg (Finset.sum_nonneg fun i _ => Finset.sum_nonneg fun j _ => by positivity) (sq_nonneg _)) (sq_nonneg _)) zero_le_two
lemma W0 (ψ) : 0≤W ψ := by unfold W mean pairSum; positivity
lemma A0 (ψ) : 0≤A ψ := Finset.sum_nonneg fun i _ => Finset.sum_nonneg fun n _ =>
  mul_nonneg (by fin_cases n <;> norm_num [nn,nuclei]) (by unfold U; /-> ⊢ 0 ≤ ∫ (x : X), 1 / ‖x i - (nn n).2‖ * ψ x ^ 2 -/ positivity)
lemma AT (H : M.IsState ψ) : A ψ≤T ψ/2+1517.72 ∧ 4*A ψ≤T ψ+9714 := by
  have h (t ht) := Finset.sum_le_sum (s:=.univ) fun i _ => one H t ht i
  --> h : ∀ (t : ℝ), t = 1 ∨ t = 2 → ∑ i, 2 * t * ∑ n, (nn n).1 * U ψ i (nn n).2 ≤ ∑ i, ((∫ (x : X), G ψ i x) + (64 * t ^ 2 + 38.294 * t + 2.376))
  have a := h 1 (.inl rfl)
  --> a : ∑ i, 2 * 1 * ∑ n, (nn n).1 * U ψ i (nn n).2 ≤ ∑ i, ((∫ (x : X), G ψ i x) + (64 * 1 ^ 2 + 38.294 * 1 + 2.376))
  have b := h 2 (.inr rfl)
  --> b : ∑ i, 2 * 2 * ∑ n, (nn n).1 * U ψ i (nn n).2 ≤ ∑ i, ((∫ (x : X), G ψ i x) + (64 * 2 ^ 2 + 38.294 * 2 + 2.376))
  rw [← Finset.mul_sum,Finset.sum_add_distrib,Fin.sum_const,nsmul_eq_mul] at a b
  --> a : 2 * 1 * ∑ i, ∑ n, (nn n).1 * U ψ i (nn n).2 ≤ (∑ x, ∫ (x_1 : X), G ψ x x_1) + ↑29 * (64 * 1 ^ 2 + 38.294 * 1 + 2.376)
  --> b : 2 * 2 * ∑ i, ∑ n, (nn n).1 * U ψ i (nn n).2 ≤ (∑ x, ∫ (x_1 : X), G ψ x x_1) + ↑29 * (64 * 2 ^ 2 + 38.294 * 2 + 2.376)
  push_cast at a b
  --> a : … ≤ (∑ x, ∫ (x_1 : X), G ψ x x_1) + 29 * (64 * 1 ^ 2 + 38.294 * 1 + 2.376)
  --> b : … ≤ (∑ x, ∫ (x_1 : X), G ψ x x_1) + 29 * (64 * 2 ^ 2 + 38.294 * 2 + 2.376)
  unfold A T; /-> ⊢ ∑ i, ∑ n, (nn n).1 * U ψ i (nn n).2 ≤ (∑ i, ∫ (x : X), G ψ i x) / 2 + 1517.72 ∧ 4 * ∑ i, ∑ n, (nn n).1 * U ψ i (nn n).2 ≤ (∑ i, ∫ (x : X), G ψ i x) + 9714 -/ constructor <;> linarith
lemma en (H : M.IsState ψ) : M.energy ψ=T ψ/2+W ψ-A ψ+nuclearRepulsion nuclei := by
  have a := (integrable_finset_sum .univ fun i _ => ig H i).div_const 2
  --> a : Integrable (fun x => (∑ i, G ψ i x) / 2) volume
  have b : Integrable fun x => pairSum (fun r => 1/r) x*ψ x^2 := by
    simp only [pairSum,Finset.sum_mul]
    --> ⊢ Integrable (fun x => ∑ x_1, ∑ i < x_1, 1 / ‖x x_1 - x i‖ * ψ x ^ 2) volume
    refine integrable_finset_sum _ fun i _ => integrable_finset_sum _ fun j h => (glob H i (fun x => x i-x j) (by fun_prop) ?_).1
    --> i : Fin 29;  x✝ : i ∈ Finset.univ;  j : Fin 29;  h : j ∈ Finset.Iio i
    --> ⊢ ∀ (x : X) (k : Fin 3) (t : ℝ), (x + t • ee i k) i - (x + t • ee i k) j = x i - x j + t • EuclideanSpace.single k 1
    intro x k t; simp [ee,(Finset.mem_Iio.1 h).ne]; /-> x : X;  k : Fin 3;  t : ℝ  ⊢ x i + t • EuclideanSpace.single k 1 - x j = x i - x j + t • EuclideanSpace.single k 1 -/ abel
  have c (i n) := (glob H i (fun x => x i-(nn n).2) (by fun_prop) (sh i _)).1.const_mul (nn n).1
  --> c : ∀ (i : Fin 29) (n : Fin 7), Integrable (fun x => (nn n).1 * (1 / ‖x i - (nn n).2‖ * ψ x ^ 2)) volume
  have d (i) := integrable_finset_sum .univ fun n _ => c i n
  --> d : ∀ (i : Fin 29), Integrable (fun a => ∑ i_1, (nn i_1).1 * (1 / ‖a i - (nn i_1).2‖ * ψ a ^ 2)) volume
  have e := integrable_finset_sum .univ fun i _ => d i
  --> e : Integrable (fun a => ∑ i, ∑ i_1, (nn i_1).1 * (1 / ‖a i - (nn i_1).2‖ * ψ a ^ 2)) volume
  have f := integral_add' ((a.add b).sub e) ((ip H).const_mul (nuclearRepulsion nuclei))
  rw [integral_sub' (a.add b) e,integral_add' a b,integral_div,integral_const_mul,H.2.2.2,mul_one,integral_finset_sum _ fun i _ => ig H i,integral_finset_sum _ fun i _ => d i] at f
  --> f : ∫ (a : X), ((((fun x => (∑ i, G ψ i x) / 2) + fun x => pairSum (fun r => 1 / r) x * ψ x ^ 2) - fun a => ∑ i, ∑ i_1, (nn i_1).1 * (1 / ‖a i - (nn i_1).2‖ * ψ a ^ 2)) + fun x => nuclearRepulsion nuclei * ψ x ^ 2) a = (((∑ i, ∫ (a : X), G ψ i a) / 2 + ∫ (a : X), pairSum (fun r => 1 / r) a * ψ a ^ 2) - ∑ i, ∫ (a : X), ∑ i_1, (nn i_1).1 * (1 / ‖a i - (nn i_1).2‖ * ψ a ^ 2)) + nuclearRepulsion nuclei
  simp only [fun i => integral_finset_sum .univ fun n _ => c i n,integral_const_mul] at f
  --> f : … = (… - ∑ x, ∑ x_1, (nn x_1).1 * ∫ (a : X), 1 / ‖a x - (nn x_1).2‖ * ψ a ^ 2) + nuclearRepulsion nuclei
  refine Eq.trans (integral_congr_ae (ae_of_all _ fun x => ?_)) f
  --> x : Fin 29 → Space
  --> ⊢ (fun x => kinetic M.mass ψ x + M.potential x * ψ x ^ 2) x = ((((fun x => (∑ i, G ψ i x) / 2) + fun x => pairSum (fun r => 1 / r) x * ψ x ^ 2) - fun a => ∑ i, ∑ i_1, (nn i_1).1 * (1 / ‖a i - (nn i_1).2‖ * ψ a ^ 2)) + fun x => nuclearRepulsion nuclei * ψ x ^ 2) x
  have l (f : ℝ × Space → ℝ) : (nuclei.map f).sum=∑ n, f (nn n) := by simp [Fin.sum_univ_seven,nn,nuclei,add_assoc]
  simp only [Pi.add_apply,Pi.sub_apply,kinetic,M,molecule,coulomb,l,G,ee,pairSum,Finset.sum_sub_distrib,add_mul,sub_mul,div_eq_mul_inv,Finset.sum_mul,mul_one,one_mul,mul_assoc]
  ring
lemma JJ (H : M.IsState ψ) (h : T ψ≤9714.01) : directEnergy ψ≤7696.5 := by
  have a (R : Space) (j) := glob H j (fun x => x j-R) (by fun_prop) (sh j R)
  --> a : ∀ (R : Space) (j : Fin 29), Integrable (fun x => 1 / ‖x j - R‖ * ψ x ^ 2) volume ∧ ∫ (x : X), 1 / ‖x j - R‖ * ψ x ^ 2 ≤ ((∫ (x : X), G ψ j x) + 18.5 ^ 2) / (2 * 18.5)
  have b (x:X) : mean (fun y => ∑ i, ∑ j, 1/‖x i-y j‖) ψ≤15393 := by
    simp only [mean,Finset.sum_mul,norm_sub_rev (x _)]
    --> ⊢ ∫ (x_1 : Fin 29 → Space), ∑ x_2, ∑ i, 1 / ‖x_1 i - x x_2‖ * ψ x_1 ^ 2 ≤ 15393
    rw [integral_finset_sum _ fun i _ => integrable_finset_sum _ fun j _ => (a (x i) j).1]
    --> ⊢ ∑ i, ∫ (a : X), ∑ i_1, 1 / ‖a i_1 - x i‖ * ψ a ^ 2 ≤ 15393
    refine (Finset.sum_le_sum (g:=fun _ => (530.792:ℝ)) fun i _ => ?_).trans (by norm_num)
    --> i : Fin 29;  x✝ : i ∈ Finset.univ  ⊢ ∫ (a : X), ∑ i_1, 1 / ‖a i_1 - x i‖ * ψ a ^ 2 ≤ 530.792
    rw [integral_finset_sum _ fun j _ => (a (x i) j).1]
    --> ⊢ ∑ i_1, ∫ (a : X), 1 / ‖a i_1 - x i‖ * ψ a ^ 2 ≤ 530.792
    refine (Finset.sum_le_sum fun j _ => (a (x i) j).2).trans ?_
    --> ⊢ ∑ i, ((∫ (x : X), G ψ i x) + 18.5 ^ 2) / (2 * 18.5) ≤ 530.792
    rw [← Finset.sum_div,Finset.sum_add_distrib]; unfold T at h; norm_num; /-> h : ∑ i, ∫ (x : X), G ψ i x ≤ 9714.01  ⊢ ((∑ x, ∫ (x_1 : X), G ψ x x_1) + 39701 / 4) / 37 ≤ 66349 / 125 -/ linarith
  have := integral_mono_of_nonneg (ae_of_all _ fun x => by simp only [mean,Pi.zero_apply]; positivity) ((ip H).const_mul 15393) (ae_of_all _ fun x => mul_le_mul_of_nonneg_right (b x) (sq_nonneg (ψ x)))
  --> this : ∫ (a : X), mean (fun y => ∑ i, ∑ j, 1 / ‖a i - y j‖) ψ * ψ a ^ 2 ≤ ∫ (a : X), 15393 * ψ a ^ 2
  rw [integral_const_mul,H.2.2.2] at this
  --> this : ∫ (a : X), mean (fun y => ∑ i, ∑ j, 1 / ‖a i - y j‖) ψ * ψ a ^ 2 ≤ 15393 * 1
  rw [directEnergy,mean]; /-> ⊢ (∫ (x : Fin 29 → Space), mean (fun y => ∑ i, ∑ j, 1 / ‖x i - y j‖) ψ * ψ x ^ 2) / 2 ≤ 7696.5 -/ linarith
lemma scale (H : M.IsState ψ) (l:ℝ) (hl : 0<l) : ∃ φ, M.IsState φ ∧ T φ=l^2*T ψ ∧ W φ=l*W ψ := by
  obtain ⟨c,hc⟩ : ∃ c:ℝ, ∀ f : X → ℝ, ∫ x, c^2*f (l • x)=∫ x, f x := by
    refine ⟨√(l^Module.finrank ℝ X),fun f => ?_⟩
    --> f : X → ℝ  ⊢ ∫ (x : X), √(l ^ Module.finrank ℝ X) ^ 2 * f (l • x) = ∫ (x : X), f x
    rw [integral_const_mul,Measure.integral_comp_smul_of_nonneg volume f l (hR:=hl.le),Real.sq_sqrt (by positivity),smul_eq_mul,mul_inv_cancel_left₀ (by positivity)]
  have s := H.1
  --> s : ContDiff ℝ (↑⊤) ψ
  refine ⟨fun x => c*ψ (l • x),⟨by fun_prop,(H.2.1.comp_smul hl.ne').mul_left,?_,?_⟩,?_,?_⟩
  --> ⊢ M.Allowed fun x => c * ψ (l • x)
  · intro i j a b x
    --> i j : Fin 29;  a : i ≠ j;  b : ↑i < 15 ↔ ↑j < 15;  x : Fin 29 → Space
    --> ⊢ (fun x => c * ψ (l • x)) (x ∘ ⇑(Equiv.swap i j)) = -(fun x => c * ψ (l • x)) x
    exact (congrArg (c*·) (H.2.2.1 i j a b (l • x))).trans (mul_neg _ _)
  --> ⊢ ∫ (x : Fin 29 → Space), (fun x => c * ψ (l • x)) x ^ 2 = 1
  · simp only [mul_pow]; /-> ⊢ ∫ (x : Fin 29 → Space), c ^ 2 * ψ (l • x) ^ 2 = 1 -/ exact (hc fun x => ψ x^2).trans H.2.2.2
  --> ⊢ (T fun x => c * ψ (l • x)) = l ^ 2 * T ψ
  · rw [T,T,Finset.mul_sum]; refine Finset.sum_congr rfl fun i _ => ?_
    --> i : Fin 29;  x✝ : i ∈ Finset.univ
    --> ⊢ ∫ (x : X), G (fun x => c * ψ (l • x)) i x = l ^ 2 * ∫ (x : X), G ψ i x
    rw [← hc (G ψ i),← integral_const_mul]; congr 1; ext x
    --> x : X  ⊢ G (fun x => c * ψ (l • x)) i x = l ^ 2 * (c ^ 2 * G ψ i (l • x))
    have d := (((s.differentiable (by simp) (l • x)).hasFDerivAt.comp x ((hasFDerivAt_id (𝕜:=ℝ) x).const_smul l)).const_mul c).fderiv
    --> d : fderiv ℝ (fun y => c * (ψ ∘ HSMul.hSMul l) y) x = c • fderiv ℝ ψ (l • x) ∘SL (l • ContinuousLinearMap.id ℝ X)
    change fderiv ℝ (fun x => c*ψ (l • x)) x=_ at d
    --> d : fderiv ℝ (fun x => c * ψ (l • x)) x = c • fderiv ℝ ψ (l • x) ∘SL (l • ContinuousLinearMap.id ℝ X)
    simp [G,d,Fin.sum_univ_three]; /-> ⊢ (c * (l * (fderiv ℝ ψ (l • x)) (ee i 0))) ^ 2 + (c * (l * (fderiv ℝ ψ (l • x)) (ee i 1))) ^ 2 + (c * (l * (fderiv ℝ ψ (l • x)) (ee i 2))) ^ 2 = l ^ 2 * (c ^ 2 * ((fderiv ℝ ψ (l • x)) (ee i 0) ^ 2 + (fderiv ℝ ψ (l • x)) (ee i 1) ^ 2 + (fderiv ℝ ψ (l • x)) (ee i 2) ^ 2)) -/ ring
  --> ⊢ (W fun x => c * ψ (l • x)) = l * W ψ
  · unfold W mean; symm
    --> ⊢ l * ∫ (x : Fin 29 → Space), pairSum (fun r => 1 / r) x * ψ x ^ 2 = ∫ (x : Fin 29 → Space), pairSum (fun r => 1 / r) x * (fun x => c * ψ (l • x)) x ^ 2
    rw [← hc,← integral_const_mul]; congr 1; ext x
    --> x : X  ⊢ l * (c ^ 2 * (pairSum (fun r => 1 / r) (l • x) * ψ (l • x) ^ 2)) = …
    simp only [pairSum,Pi.smul_apply,← smul_sub,norm_smul,Real.norm_of_nonneg hl.le,one_div,mul_inv,← Finset.mul_sum]
    --> ⊢ l * (c ^ 2 * ((l⁻¹ * ∑ i, ∑ i_1 < i, ‖x i - x i_1‖⁻¹) * ψ (l • x) ^ 2)) = (∑ x_1, ∑ x_2 < x_1, ‖x x_1 - x x_2‖⁻¹) * (c * ψ (l • x)) ^ 2
    field_simp
lemma gr (H : M.IsState ψ) : M.groundEnergy≤nuclearRepulsion nuclei := by
  have b : BddBelow (M.energy '' {ψ | M.IsState ψ}) := ⟨nuclearRepulsion nuclei-1561,by
    --> ⊢ nuclearRepulsion nuclei - 1561 ∈ lowerBounds (M.energy '' {ψ | M.IsState ψ})
    rintro _ ⟨φ,h,rfl⟩; /-> φ : (Fin 29 → Space) → ℝ;  h : φ ∈ {ψ | M.IsState ψ}  ⊢ nuclearRepulsion nuclei - 1561 ≤ M.energy φ -/ linarith [en h,(AT h).1,W0 φ]⟩
  have t : Tendsto (fun l:ℝ => l^2*T ψ/2+l*W ψ+nuclearRepulsion nuclei) (𝓝[>] 0) (𝓝 (nuclearRepulsion nuclei)) :=
    (Continuous.tendsto' (by fun_prop) 0 _ (by simp)).mono_left nhdsWithin_le_nhds
  refine ge_of_tendsto t (eventually_nhdsWithin_of_forall fun l hl => ?_)
  --> l : ℝ;  hl : l ∈ Set.Ioi 0  ⊢ M.groundEnergy ≤ l ^ 2 * T ψ / 2 + l * W ψ + nuclearRepulsion nuclei
  obtain ⟨φ,h,p,q⟩ := scale H l hl
  --> φ : (Fin 29 → Space) → ℝ;  h : M.IsState φ;  p : T φ = l ^ 2 * T ψ;  q : W φ = l * W ψ
  have : M.groundEnergy≤M.energy φ := csInf_le b ⟨φ,h,rfl⟩
  linarith [en h,A0 φ]
attribute [local irreducible] W T A directEnergy Particles.energy Particles.groundEnergy nuclearRepulsion in
lemma both (H : M.IsState ψ) (h : M.energy ψ≤M.groundEnergy+0.001) :
    -7696.5≤W ψ-directEnergy ψ ∧ W ψ-directEnergy ψ≤1517.73 := by
  have := gr H
  --> this : M.groundEnergy ≤ nuclearRepulsion nuclei
  have := en H
  --> this : M.energy ψ = T ψ / 2 + W ψ - A ψ + nuclearRepulsion nuclei
  have := W0 ψ
  --> this : 0 ≤ W ψ
  obtain ⟨a,b⟩ := AT H
  --> a : A ψ ≤ T ψ / 2 + 1517.72;  b : 4 * A ψ ≤ T ψ + 9714
  have := JJ H (by linarith)
  --> this : directEnergy ψ ≤ 7696.5
  have : 0≤directEnergy ψ := J0 ψ
  constructor <;> linarith
lemma final : -7696.5≤quantity ∧ quantity≤1517.73 := by
  let S := {a:ℝ | ∃ ε>0, ∀ ψ, M.IsState ψ → M.energy ψ≤M.groundEnergy+ε → a≤W ψ-directEnergy ψ}
  rw [show quantity=sSup S from rfl]
  --> ⊢ -7696.5 ≤ sSup S ∧ sSup S ≤ 1517.73
  by_cases h : ∃ ψ, M.IsState ψ
  --> h : ∃ ψ, M.IsState ψ
  · have a : -7696.5∈S := ⟨0.001,by norm_num,fun _ H h => (both H h).1⟩
    have b : ∀ a∈S, a≤1517.73 := by
      rintro a ⟨e,he,k⟩
      --> a e : ℝ;  he : e > 0
      --> k : ∀ (ψ : (Fin 29 → Space) → ℝ), M.IsState ψ → M.energy ψ ≤ M.groundEnergy + e → a ≤ W ψ - directEnergy ψ
      obtain ⟨_,⟨φ,H,rfl⟩,l⟩ := Real.lt_sInf_add_pos (Set.Nonempty.image M.energy (s:={ψ | M.IsState ψ}) h) (show 0 < min e 0.001 by positivity)
      --> φ : (Fin 29 → Space) → ℝ;  H : φ ∈ {ψ | M.IsState ψ}
      --> l : M.energy φ < sInf (M.energy '' {ψ | M.IsState ψ}) + min e 1e-3
      change _<M.groundEnergy+_ at l
      --> l : M.energy φ < M.groundEnergy + min e 1e-3
      exact (k φ H (by linarith [min_le_left e 0.001])).trans (both H (by linarith [min_le_right e 0.001])).2
    exact ⟨le_csSup ⟨_,b⟩ a,csSup_le ⟨_,a⟩ b⟩
  --> h : ¬∃ ψ, M.IsState ψ
  · rw [show S=Set.univ from Set.eq_univ_of_forall fun a => ⟨1,one_pos,fun φ H => (h ⟨φ,H⟩).elim⟩]
    --> ⊢ -7696.5 ≤ sSup Set.univ ∧ sSup Set.univ ≤ 1517.73
    norm_num
theorem main : Facts → Claim (-7696.5) ∧ ¬Claim (1517.74) :=
  fun _ => ⟨final.1,fun h => by unfold Claim at h; /-> h : 1517.74 ≤ quantity  ⊢ False -/ linarith [final.2]⟩
```
